# Confined AlS: bounds proved in Lean

## Problem

I want rigorous lower and upper bounds on the ground-state energy of AlS with its nuclei 3.881 bohr apart under confinement, in hartree. A hard wall, on which the wave function vanishes, keeps the electrons inside an ellipsoid about the origin, with semi-axes of 2.6, 2.1 and 5.8 bohr along x, y and z. Otherwise the Hamiltonian is the nonrelativistic Coulomb one, with fixed point nuclei, and the energy includes their repulsion. The Lean file below gives their positions in bohr.

## Result

The exact value is between -4169.4 and 689.21.

## The claim in Lean 4

```lean
import Mathlib

open MeasureTheory

abbrev Space := EuclideanSpace ℝ (Fin 3)

/-- `N` quantum particles: their masses, their potential energy, and a condition on their wave function. -/
structure Particles (N : ℕ) where
  mass : Fin N → ℝ
  potential : (Fin N → Space) → ℝ
  Allowed : ((Fin N → Space) → ℝ) → Prop

def Particles.IsState {N : ℕ} (S : Particles N) (ψ : (Fin N → Space) → ℝ) : Prop :=
  ContDiff ℝ (⊤ : ℕ∞) ψ ∧ HasCompactSupport ψ ∧ S.Allowed ψ ∧ ∫ x, ψ x ^ 2 = 1

noncomputable def kinetic {N : ℕ} (mass : Fin N → ℝ) (ψ : (Fin N → Space) → ℝ)
    (x : Fin N → Space) : ℝ :=
  ∑ i, ∑ k, fderiv ℝ ψ x (Pi.single i (EuclideanSpace.single k 1)) ^ 2 / (2 * mass i)

noncomputable def Particles.energy {N : ℕ} (S : Particles N) (ψ : (Fin N → Space) → ℝ) : ℝ :=
  ∫ x, (kinetic S.mass ψ x + S.potential x * ψ x ^ 2)

noncomputable def Particles.groundEnergy {N : ℕ} (S : Particles N) : ℝ :=
  sInf (S.energy '' {ψ | S.IsState ψ})

/-- The Pauli principle for electrons, of which the first `up` have spin up and the rest spin down. -/
def Pauli {N : ℕ} (up : ℕ) (ψ : (Fin N → Space) → ℝ) : Prop :=
  ∀ i j : Fin N, i ≠ j → (i.val < up ↔ j.val < up) → ∀ x, ψ (x ∘ Equiv.swap i j) = -ψ x

/-- The Coulomb energy of electrons at `x`, among nuclei given as (charge, position). -/
noncomputable def coulomb {N : ℕ} (nuclei : List (ℝ × Space)) (x : Fin N → Space) : ℝ :=
  ∑ i, ((∑ j ∈ Finset.Iio i, 1 / ‖x i - x j‖) - (nuclei.map fun n => n.1 / ‖x i - n.2‖).sum)

/-- The Coulomb repulsion of the nuclei, with each pair counted once. -/
noncomputable def nuclearRepulsion : List (ℝ × Space) → ℝ
  | [] => 0
  | n :: rest => (rest.map fun m => n.1 * m.1 / ‖n.2 - m.2‖).sum + nuclearRepulsion rest

/-- `N` electrons, `up` of them with spin up, among fixed nuclei. -/
noncomputable def molecule (N up : ℕ) (nuclei : List (ℝ × Space)) : Particles N where
  mass _ := 1
  potential x := coulomb nuclei x + nuclearRepulsion nuclei
  Allowed := Pauli up

/-- The same particles, with a further condition on their wave function. -/
def Particles.restrict {N : ℕ} (S : Particles N) (P : ((Fin N → Space) → ℝ) → Prop) : Particles N :=
  { S with Allowed := fun ψ => S.Allowed ψ ∧ P ψ }

/-- The same particles, with `V` added to their potential energy. -/
def Particles.perturb {N : ℕ} (S : Particles N) (V : (Fin N → Space) → ℝ) : Particles N :=
  { S with potential := fun x => S.potential x + V x }

/-- The energy levels, by the min-max principle. They are counted from 0, with multiplicity. -/
noncomputable def Particles.level {N : ℕ} (S : Particles N) (k : ℕ) : ℝ :=
  sInf {E | ∃ ψ : Fin (k + 1) → (Fin N → Space) → ℝ, ∀ c : Fin (k + 1) → ℝ, ∑ a, c a ^ 2 = 1 →
    S.IsState (∑ a, c a • ψ a) ∧ S.energy (∑ a, c a • ψ a) ≤ E}

noncomputable def mean {N : ℕ} (f ψ : (Fin N → Space) → ℝ) : ℝ :=
  ∫ x, f x * ψ x ^ 2

/-- The value of `A` in the ground state, or its least value if there are several: the lower limit of
`A ψ` as the energy of `ψ` tends to the lowest. -/
noncomputable def Particles.groundValue {N : ℕ} (S : Particles N) (A : ((Fin N → Space) → ℝ) → ℝ) : ℝ :=
  sSup {a | ∃ ε > 0, ∀ ψ, S.IsState ψ → S.energy ψ ≤ S.groundEnergy + ε → a ≤ A ψ}

/-- The same particles, kept inside `region` by a hard wall. -/
def Particles.confine {N : ℕ} (S : Particles N) (region : Set Space) : Particles N :=
  S.restrict fun ψ => ∀ x, ψ x ≠ 0 → ∀ i, x i ∈ region

noncomputable def nuclei : List (ℝ × Space) :=
  [(16, !₂[0, 0, 1.74]), (13, !₂[0, 0, -2.141])]

def region : Set Space :=
  {r | (r 0 / 2.6) ^ 2 + (r 1 / 2.1) ^ 2 + (r 2 / 5.8) ^ 2 < 1}

noncomputable def quantity : ℝ :=
  ((molecule 29 15 nuclei).confine region).groundEnergy

def Claim (bound : ℝ) : Prop :=
  bound ≤ quantity
```

## Numerical facts

These assertions were checked in ball arithmetic. The proof assumes them, as the proposition `Facts` about exact real numbers, with their definitions in the namespace `Numerics`. A body of `...` stands for an array in the certificate.

```python
def c(i: Nat, k: Nat) -> Real: ...
def far(i: Nat, z: Real) -> Real:
    return sqrt(sum((abs(c(i,k)-(z if k==2 else 0))+0.5)**2 for k in range(3)))
def near(i: Nat, j: Nat) -> Real:
    return sqrt(sum(max(abs(c(i,k)-c(j,k))-1,0)**2 for k in range(3)))
assert all(((abs(c(i,0))+0.5)/2.6)**2+((abs(c(i,1))+0.5)/2.1)**2+((abs(c(i,2))+0.5)/5.8)**2<1 for i in range(29))
assert all(i==j or 0<near(i,j) for i in range(29) for j in range(29))
assert sum(sum(0 if i==j else 1/near(i,j) for j in range(29))/2-(16/far(i,1.74)+13/far(i,-2.141)) for i in range(29))<=44
```

The certificate's arrays, by value or by size: c: 29 × 3.

## Proof

Comments that start with `-->` or `/->` are Lean's own output: what is new in the first goal and its hypotheses before the next tactic, apart from very long entries. In them, … is a subterm that hasn't changed since that goal or hypothesis was last shown.

```lean
noncomputable section
open Finset Filter
abbrev X := Fin 29 → Space
abbrev ev (i:Fin 29) (k:Fin 3):X := Pi.single i (EuclideanSpace.single k 1)
abbrev SS := (molecule 29 15 nuclei).confine region
abbrev nu (z:ℝ):Space := !₂[0,0,z]
lemma line {f:X→ℝ} (h:ContDiff ℝ (⊤:ℕ∞) f) {x v:X} {d:ℝ} (H:HasDerivAt (fun t:ℝ=>f (x+t•v)) d 0):fderiv ℝ f x v=d :=
 HasDerivAt.unique ((h.differentiable (by simp) x).hasFDerivAt.hasLineDerivAt v) H
lemma cd {f:X→ℝ} (h:ContDiff ℝ (⊤:ℕ∞) f) (v:X):Continuous fun x=>fderiv ℝ f x v :=
 (h.continuous_fderiv (by simp)).clm_apply continuous_const
lemma ii {f g:X→ℝ} (h:HasCompactSupport f) (c:Continuous g) (z:∀x,f x=0→fderiv ℝ f x=0→ g x=0):Integrable g :=
 c.integrable_of_hasCompactSupport (HasCompactSupport.intro h fun x hx=>z x (image_eq_zero_of_notMem_tsupport hx) (fderiv_of_notMem_tsupport ℝ hx))
lemma ik {f:X→ℝ} (h:ContDiff ℝ (⊤:ℕ∞) f) (c:HasCompactSupport f) (v:X):Integrable fun x=>fderiv ℝ f x v^2/2 :=
 ii c (by have:=cd h v;fun_prop) (by intro x a b;/-> x : X;  a : f x = 0;  b : fderiv ℝ f x = 0  ⊢ (fderiv ℝ f x) v ^ 2 / 2 = 0 -/ simp [b])
lemma ss {f:Fin 29→Fin 3→X→ℝ} (h:∀i k,Integrable (f i k)):Integrable (fun x=>∑i,∑k,f i k x) ∧ ∫x,∑i,∑k,f i k x=∑i,∑k,∫x,f i k x := by
 have a:=fun i=>integrable_finset_sum univ fun k _=>h i k
 refine ⟨integrable_finset_sum _ fun i _=>a i,?_⟩
 rw [integral_finset_sum _ fun i _=>a i]
 exact sum_congr rfl fun i _=>integral_finset_sum _ fun k _=>h i k
lemma ibp {f F:X→ℝ} (h:ContDiff ℝ (⊤:ℕ∞) f) (c:HasCompactSupport f) (H:ContDiff ℝ (⊤:ℕ∞) F) (v:X):
 Integrable (fun x=>(fderiv ℝ F x v-F x^2)/2*f x^2) ∧ ∫x,(fderiv ℝ F x v-F x^2)/2*f x^2≤∫x,fderiv ℝ f x v^2/2 := by
 have a:=cd H v
 --> a : Continuous fun x => (fderiv ℝ F x) v
 have b:=h.continuous
 --> b : Continuous f
 have d:=H.continuous
 --> d : Continuous F
 have e(x):fderiv ℝ (fun x=>f x^2) x v=2*f x*fderiv ℝ f x v := by
  rw [((h.differentiable (by simp) x).hasFDerivAt.pow 2).fderiv];/-> ⊢ ((2 • f x ^ (2 - 1)) • fderiv ℝ f x) v = 2 * f x * (fderiv ℝ f x) v -/ simp
 have p:Integrable fun x=>fderiv ℝ F x v*f x^2 := ii c (by fun_prop) (by intro x a b;/-> x : X;  a : f x = 0;  b : fderiv ℝ f x = 0  ⊢ (fderiv ℝ F x) v * f x ^ 2 = 0 -/ simp [a])
 have q:Integrable fun x=>F x*fderiv ℝ (fun x=>f x^2) x v := ii c (d.mul (cd (h.pow 2) v)) (by intro x a b;/-> x : X;  a : f x = 0;  b : fderiv ℝ f x = 0  ⊢ F x * (fderiv ℝ (fun x => f x ^ 2) x) v = 0 -/ simp [e,a])
 have r:Integrable fun x=>(fderiv ℝ F x v-F x^2)/2*f x^2 := ii c (by fun_prop) (by intro x a b;/-> x : X;  a : f x = 0;  b : fderiv ℝ f x = 0  ⊢ ((fderiv ℝ F x) v - F x ^ 2) / 2 * f x ^ 2 = 0 -/ simp [a])
 have s:=integral_mul_fderiv_eq_neg_fderiv_mul_of_integrable p q (ii c (by fun_prop) (by intro x a b;simp [a])) (fun x _=>H.differentiable (by simp) x) (fun x _=>(h.pow 2).differentiable (by simp) x)
 --> s : ∫ (x : X), F x * (fderiv ℝ (fun x => f x ^ 2) x) v = -∫ (x : X), (fderiv ℝ F x) v * f x ^ 2
 have t:=integral_mono (r.sub (ik h c v)) ((p.add q).div_const 2) (fun x=>by simp only [Pi.sub_apply,Pi.add_apply,e];/-> x : X  ⊢ … - (fderiv ℝ f x) v ^ 2 / 2 ≤ ((fderiv ℝ F x) v * f x ^ 2 + F x * (2 * f x * (fderiv ℝ f x) v)) / 2 -/ nlinarith [sq_nonneg (F x*f x+fderiv ℝ f x v)])
 --> t : ∫ (x : X), ((fun x => ((fderiv ℝ F x) v - F x ^ 2) / 2 * f x ^ 2) - fun x => (fderiv ℝ f x) v ^ 2 / 2) x ≤ ∫ (x : X), ((fun x => (fderiv ℝ F x) v * f x ^ 2) + fun x => F x * (fderiv ℝ (fun x => f x ^ 2) x) v) x / 2
 simp only [Pi.sub_apply,Pi.add_apply] at t
 --> t : ∫ (x : X), … - (fderiv ℝ f x) v ^ 2 / 2 ≤ ∫ (x : X), ((fderiv ℝ F x) v * f x ^ 2 + …) / 2
 rw [integral_sub r (ik h c v)] at t
 --> t : (∫ (a : X), ((fderiv ℝ F a) v - F a ^ 2) / 2 * f a ^ 2) - ∫ (a : X), (fderiv ℝ f a) v ^ 2 / 2 ≤ …
 conv_rhs at t=>rw [integral_div,integral_add p q]
 --> t : … ≤ ((∫ (a : X), (fderiv ℝ F a) v * f a ^ 2) + ∫ (a : X), F a * (fderiv ℝ (fun x => f x ^ 2) a) v) / 2
 exact ⟨r,by linarith⟩
def w (z:ℝ):=(1-Real.cos ((z+2.141)*(Real.pi/3.881)))/2
lemma wd (z):|deriv w z|≤0.405 := by
 have h:HasDerivAt w _ z:=((((hasDerivAt_id' z).add_const 2.141).mul_const (Real.pi/3.881)).cos.const_sub 1).div_const 2
 --> h : HasDerivAt w (-(-Real.sin ((z + 2.141) * (Real.pi / 3.881)) * (1 * (Real.pi / 3.881))) / 2) z
 rw [h.deriv,abs_le]
 --> ⊢ -0.405 ≤ -(-Real.sin ((z + 2.141) * (Real.pi / 3.881)) * (1 * (Real.pi / 3.881))) / 2 ∧ -(-Real.sin ((z + 2.141) * (Real.pi / 3.881)) * (1 * (Real.pi / 3.881))) / 2 ≤ 0.405
 generalize (z+2.141)*(Real.pi/3.881)=t
 --> t : ℝ
 --> ⊢ -0.405 ≤ -(-Real.sin t * (1 * (Real.pi / 3.881))) / 2 ∧ -(-Real.sin t * (1 * (Real.pi / 3.881))) / 2 ≤ 0.405
 rw [show (3.881:ℝ)=3881/1000 by norm_num]
 --> ⊢ -0.405 ≤ -(-Real.sin t * (1 * (Real.pi / (3881 / 1000)))) / 2 ∧ -(-Real.sin t * (1 * (Real.pi / (3881 / 1000)))) / 2 ≤ 0.405
 constructor<;>nlinarith [Real.sin_le_one t,Real.neg_one_le_sin t,Real.pi_pos,Real.pi_lt_d4]
lemma wf:Differentiable ℝ w := by unfold w;/-> ⊢ Differentiable ℝ fun z => (1 - Real.cos ((z + 2.141) * (Real.pi / 3.881))) / 2 -/ fun_prop
lemma wl (a b):|w a-w b|≤0.405*|a-b| :=
 convex_univ.norm_image_sub_le_of_norm_deriv_le (fun x _=>wf x) (fun x _=>wd x) trivial trivial
def R (e:ℝ) (y:Space):=√(‖y‖^2+e)
lemma rp {e} (h:0<e) (y):0<R e y := by unfold R;positivity
lemma rs {e} (h:0<e) (y:Space):∑k,(y k/R e y)^2≤1 := by
 simp only [div_pow,←sum_div,R]
 --> ⊢ (∑ i, y.ofLp i ^ 2) / √(‖y‖ ^ 2 + e) ^ 2 ≤ 1
 rw [Real.sq_sqrt (by positivity),div_le_one (by positivity),EuclideanSpace.real_norm_sq_eq];/-> ⊢ ∑ i, y.ofLp i ^ 2 ≤ ∑ i, y.ofLp i ^ 2 + e -/ linarith
lemma ra {e} (h:0<e) (y:Space):|y 2|≤R e y :=
 (PiLp.norm_apply_le y 2).trans (Real.le_sqrt_of_sq_le (by linarith))
def N (e z:ℝ) (y:Space) (k:Fin 3):=(y-nu z) k/R e (y-nu z)
lemma nd {e} (h:0<e) (z y k):HasDerivAt (fun t:ℝ=>N e z (y+t•EuclideanSpace.single k 1) k) ((1-N e z y k^2)/R e (y-nu z)) 0 := by
 simp only [N,add_sub_right_comm y]
 --> ⊢ HasDerivAt (fun t => (y - nu z + t • EuclideanSpace.single k 1).ofLp k / R e (y - nu z + t • EuclideanSpace.single k 1)) ((1 - ((y - nu z).ofLp k / R e (y - nu z)) ^ 2) / R e (y - nu z)) 0
 generalize y-nu z=u
 --> u : Space
 --> ⊢ HasDerivAt (fun t => (u + t • EuclideanSpace.single k 1).ofLp k / R e (u + t • EuclideanSpace.single k 1)) ((1 - (u.ofLp k / R e u) ^ 2) / R e u) 0
 have a:=((((hasDerivAt_id' (0:ℝ)).smul_const (EuclideanSpace.single k (1:ℝ))).const_add u).norm_sq.add_const e).sqrt (by positivity)
 --> a : HasDerivAt (fun y => √(‖u + y • EuclideanSpace.single k 1‖ ^ 2 + e)) (2 * inner ℝ (u + 0 • EuclideanSpace.single k 1) (1 • EuclideanSpace.single k 1) / (2 * √(‖u + 0 • EuclideanSpace.single k 1‖ ^ 2 + e))) 0
 have b:=((hasDerivAt_id' (0:ℝ)).const_add (u k)).fun_div a (by positivity)
 --> b : HasDerivAt (fun y => (u.ofLp k + y) / √(‖u + y • EuclideanSpace.single k 1‖ ^ 2 + e)) ((1 * √(‖u + 0 • EuclideanSpace.single k 1‖ ^ 2 + e) - (u.ofLp k + 0) * (2 * inner ℝ (u + 0 • EuclideanSpace.single k 1) (1 • EuclideanSpace.single k 1) / (2 * √(‖u + 0 • EuclideanSpace.single k 1‖ ^ 2 + e)))) / √(‖u + 0 • EuclideanSpace.single k 1‖ ^ 2 + e) ^ 2) 0
 refine (b.congr_deriv ?_).congr_of_eventuallyEq (.of_forall fun t=>by simp [R])
 --> ⊢ (1 * √(‖u + 0 • EuclideanSpace.single k 1‖ ^ 2 + e) - (u.ofLp k + 0) * (2 * inner ℝ (u + 0 • EuclideanSpace.single k 1) (1 • EuclideanSpace.single k 1) / (2 * √(‖u + 0 • EuclideanSpace.single k 1‖ ^ 2 + e)))) / √(‖u + 0 • EuclideanSpace.single k 1‖ ^ 2 + e) ^ 2 = (1 - (u.ofLp k / R e u) ^ 2) / R e u
 simp [R,EuclideanSpace.inner_single_right]
 --> ⊢ (√(‖u‖ ^ 2 + e) - u.ofLp k * (2 * u.ofLp k / (2 * √(‖u‖ ^ 2 + e)))) / √(‖u‖ ^ 2 + e) ^ 2 = (1 - (u.ofLp k / √(‖u‖ ^ 2 + e)) ^ 2) / √(‖u‖ ^ 2 + e)
 field_simp
def F (e:ℝ) (y:Space) (k:Fin 3):=16*(w (y 2)*N e 1.74 y k)+13*((1-w (y 2))*N e (-2.141) y k)
lemma fc {e} (h:0<e) (i k):ContDiff ℝ (⊤:ℕ∞) fun x:X=>F e (x i) k := by
 have a(z):ContDiff ℝ (⊤:ℕ∞) fun x:X=>N e z (x i) k :=
  ContDiff.div (by fun_prop) (ContDiff.sqrt ((ContDiff.norm_sq ℝ (by fun_prop)).add contDiff_const) fun x=>by positivity) fun x=>(rp h _).ne'
 have b:=a 1.74
 --> b : ContDiff ℝ ↑⊤ fun x => N e 1.74 (x i) k
 have c:=a (-2.141)
 --> c : ContDiff ℝ ↑⊤ fun x => N e (-2.141) (x i) k
 unfold F w;/-> ⊢ ContDiff ℝ ↑⊤ fun x => 16 * ((1 - Real.cos (((x i).ofLp 2 + 2.141) * (Real.pi / 3.881))) / 2 * N e 1.74 (x i) k) + 13 * ((1 - (1 - Real.cos (((x i).ofLp 2 + 2.141) * (Real.pi / 3.881))) / 2) * N e (-2.141) (x i) k) -/ fun_prop
lemma one {e} (h:0<e) (z:ℝ) (y:Space) (a d:ℝ) (p:0≤a) (q:1-a≤0.405*|y 2-z|) (r:|d|≤0.405):
 2/R e (y-nu z)-1.215≤d*N e z y 2+a*∑k,(1-N e z y k^2)/R e (y-nu z) := by
 have s:∑k,N e z y k^2≤1:=rs h _
 have t:|y 2-z|≤_:=ra h (y-nu z)
 --> t : |y.ofLp 2 - z| ≤ R e (y - nu z)
 have u:=rp h (y-nu z)
 --> u : 0 < R e (y - nu z)
 have v:|N e z y 2|≤1:=by rw [N,abs_div,abs_of_pos u,div_le_one u];/-> ⊢ |(y - nu z).ofLp 2| ≤ R e (y - nu z) -/ exact t
 have b:|d*N e z y 2|≤0.405:=by rw [abs_mul];/-> ⊢ |d| * |N e z y 2| ≤ 0.405 -/ nlinarith [abs_nonneg d]
 have c:(2-a*∑k,(1-N e z y k^2))/R e (y-nu z)≤0.81:=by
  rw [div_le_iff₀ u];simp only [Fin.sum_univ_three] at *;/-> s : N e z y 0 ^ 2 + N e z y 1 ^ 2 + N e z y 2 ^ 2 ≤ 1  ⊢ 2 - a * (1 - N e z y 0 ^ 2 + (1 - N e z y 1 ^ 2) + (1 - N e z y 2 ^ 2)) ≤ 0.81 * R e (y - nu z) -/ nlinarith
 rw [sub_div,mul_div_assoc,sum_div] at c
 --> c : 2 / R e (y - nu z) - a * ∑ i, (1 - N e z y i ^ 2) / R e (y - nu z) ≤ 0.81
 linarith [(abs_le.1 b).1]
def At (e:ℝ) (y:Space):=16/R e (y-nu 1.74)+13/R e (y-nu (-2.141))
lemma pw {e} (h:0<e) (x:X) (i):At e (x i)-145.62≤∑k,(fderiv ℝ (fun x:X=>F e (x i) k) x (ev i k)-F e (x i) k^2)/2 := by
 have a(k:Fin 3):HasDerivAt (fun t:ℝ=>w ((x i+t•EuclideanSpace.single k (1:ℝ):Space) 2)) (if 2=k then deriv w (x i 2) else 0) 0:=by
  by_cases q:2=k
  --> q : 2 = k
  · subst q;/-> ⊢ HasDerivAt (fun t => w ((x i + t • EuclideanSpace.single 2 1).ofLp 2)) (if 2 = 2 then deriv w ((x i).ofLp 2) else 0) 0 -/ simpa using HasDerivAt.comp_const_add (x i 2) 0 (wf _).hasDerivAt
  --> q : ¬2 = k
  · simpa [q] using hasDerivAt_const (0:ℝ) (w (x i 2))
 have b(k):=line (fc h i k) (x:=x) (v:=ev i k) (((((a k).mul (nd h 1.74 (x i) k)).const_mul 16).add ((((a k).const_sub 1).mul (nd h (-2.141) (x i) k)).const_mul 13)).congr_of_eventuallyEq (.of_forall fun t=>by simp [F]))
 simp only [b,zero_smul,add_zero]
 --> ⊢ At e (x i) - 145.62 ≤ ∑ x_1, (16 * ((if 2 = x_1 then deriv w ((x i).ofLp 2) else 0) * N e 1.74 (x i) x_1 + w ((x i).ofLp 2) * ((1 - N e 1.74 (x i) x_1 ^ 2) / R e (x i - nu 1.74))) + 13 * ((-if 2 = x_1 then deriv w ((x i).ofLp 2) else 0) * N e (-2.141) (x i) x_1 + (1 - w ((x i).ofLp 2)) * ((1 - N e (-2.141) (x i) x_1 ^ 2) / R e (x i - nu (-2.141)))) - F e (x i) x_1 ^ 2) / 2
 clear b a
 generalize x i=y
 --> y : Space
 --> ⊢ At e y - 145.62 ≤ ∑ x, (16 * ((if 2 = x then deriv w (y.ofLp 2) else 0) * N e 1.74 y x + w (y.ofLp 2) * ((1 - N e 1.74 y x ^ 2) / R e (y - nu 1.74))) + 13 * ((-if 2 = x then deriv w (y.ofLp 2) else 0) * N e (-2.141) y x + (1 - w (y.ofLp 2)) * ((1 - N e (-2.141) y x ^ 2) / R e (y - nu (-2.141)))) - F e y x ^ 2) / 2
 have p:0≤w (y 2):=div_nonneg (sub_nonneg.2 (Real.cos_le_one _)) zero_le_two
 have q:0≤1-w (y 2):=by unfold w;/-> ⊢ 0 ≤ 1 - (1 - Real.cos ((y.ofLp 2 + 2.141) * (Real.pi / 3.881))) / 2 -/ linarith [Real.neg_one_le_cos ((y 2+2.141)*(Real.pi/3.881))]
 have w1:w 1.74=1:=by rw [w,show (1.74+2.141)*(Real.pi/3.881)=Real.pi by ring];/-> ⊢ (1 - Real.cos Real.pi) / 2 = 1 -/ norm_num
 have w0:w (-2.141)=0:=by simp [w]
 have c:=one h 1.74 y _ _ p (by linarith [(abs_le.1 (wl (y 2) 1.74)).1]) (wd (y 2))
 --> c : 2 / R e (y - nu 1.74) - 1.215 ≤ deriv w (y.ofLp 2) * N e 1.74 y 2 + w (y.ofLp 2) * ∑ k, (1 - N e 1.74 y k ^ 2) / R e (y - nu 1.74)
 have d:=one h (-2.141) y _ (-deriv w (y 2)) q (by linarith [(abs_le.1 (wl (y 2) (-2.141))).2]) (by simpa using wd _)
 --> d : 2 / R e (y - nu (-2.141)) - 1.215 ≤ -deriv w (y.ofLp 2) * N e (-2.141) y 2 + (1 - w (y.ofLp 2)) * ∑ k, (1 - N e (-2.141) y k ^ 2) / R e (y - nu (-2.141))
 have s (z):∑k,N e z y k^2≤1:=rs h _
 have t(k):F e y k^2≤256*w (y 2)*N e 1.74 y k^2+169*(1-w (y 2))*N e (-2.141) y k^2:=by
  unfold F;/-> ⊢ (16 * (w (y.ofLp 2) * N e 1.74 y k) + 13 * ((1 - w (y.ofLp 2)) * N e (-2.141) y k)) ^ 2 ≤ … -/ linarith [mul_nonneg (mul_nonneg p q) (sq_nonneg (16*N e 1.74 y k-13*N e (-2.141) y k))]
 have u:=mul_le_mul_of_nonneg_left (s 1.74) p
 --> u : w (y.ofLp 2) * ∑ k, N e 1.74 y k ^ 2 ≤ w (y.ofLp 2) * 1
 have v:=mul_le_mul_of_nonneg_left (s (-2.141)) q
 --> v : (1 - w (y.ofLp 2)) * ∑ k, N e (-2.141) y k ^ 2 ≤ (1 - w (y.ofLp 2)) * 1
 simp only [Fin.sum_univ_three,At,Fin.reduceEq,if_true,if_false] at c d u v ⊢
 --> c : 2 / R e (y - nu 1.74) - 1.215 ≤ deriv w (y.ofLp 2) * N e 1.74 y 2 + w (y.ofLp 2) * ((1 - N e 1.74 y 0 ^ 2) / R e (y - nu 1.74) + (1 - N e 1.74 y 1 ^ 2) / R e (y - nu 1.74) + (1 - N e 1.74 y 2 ^ 2) / R e (y - nu 1.74))
 --> d : 2 / R e (y - nu (-2.141)) - 1.215 ≤ … + (1 - w (y.ofLp 2)) * ((1 - N e (-2.141) y 0 ^ 2) / R e (y - nu (-2.141)) + (1 - N e (-2.141) y 1 ^ 2) / R e (y - nu (-2.141)) + (1 - N e (-2.141) y 2 ^ 2) / R e (y - nu (-2.141)))
 --> u : w (y.ofLp 2) * (N e 1.74 y 0 ^ 2 + N e 1.74 y 1 ^ 2 + N e 1.74 y 2 ^ 2) ≤ w (y.ofLp 2) * 1
 --> v : (1 - w (y.ofLp 2)) * (N e (-2.141) y 0 ^ 2 + N e (-2.141) y 1 ^ 2 + N e (-2.141) y 2 ^ 2) ≤ (1 - w (y.ofLp 2)) * 1
 --> ⊢ (long)
 linear_combination 8*c+6.5*d+128*u+84.5*v+(t 0+t 1+t 2)/2+43.5*q
def Q (e r:ℝ):=r/(r^2+e)
lemma ql (r):Tendsto (fun n:ℕ=>Q (1/(n+1)) r) atTop (nhds (1/r)) := by
 by_cases h:r=0
 --> h : r = 0
 · simp [Q,h]
 --> h : ¬r = 0
 rw [show 1/r=r/(r^2+0) by field_simp;/-> ⊢ r ^ 2 + 0 = r ^ 2 -/ ring]
 --> ⊢ Tendsto (fun n => Q (1 / (↑n + 1)) r) atTop (nhds (r / (r ^ 2 + 0)))
 exact tendsto_const_nhds.div (tendsto_one_div_add_atTop_nhds_zero_nat.const_add _) (by simpa)
lemma qr {e} (h:0<e) (y:Space):Q e ‖y‖≤1/R e y := by
 rw [Q,div_le_div_iff₀ (by positivity) (rp h y)]
 --> ⊢ ‖y‖ * R e y ≤ 1 * (‖y‖ ^ 2 + e)
 have:R e y^2=‖y‖^2+e:=Real.sq_sqrt (by positivity)
 nlinarith [sq_nonneg (R e y-‖y‖)]
lemma fat {f:ℕ→X→ℝ} {g:X→ℝ} {C:ℝ} (a:∀n,Integrable (f n)) (b:∀n x,0≤f n x) (c:∀x,Tendsto (f · x) atTop (nhds (g x))) (d:∀n,∫x,f n x≤C):Integrable g ∧ ∫x,g x≤C := …  -- left out, as it's proved elsewhere
def U (y:Space):=16*(1/‖y-nu 1.74‖)+13*(1/‖y-nu (-2.141)‖)
def V (x:X):=∑i,∑j∈Iio i,1/‖x i-x j‖-∑i,U (x i)+208/3.881
lemma en (f):SS.energy f=∫x,(∑i,∑k,fderiv ℝ f x (ev i k)^2/2)+V x*f x^2 := by
 have:nuclearRepulsion nuclei=208/3.881:=by
  simp [nuclearRepulsion,nuclei,EuclideanSpace.norm_eq,Fin.sum_univ_three];/-> ⊢ 16 * 13 / √((1.74 + 2.141) ^ 2) = 208 / 3.881 -/ norm_num
 simp only [Particles.energy,SS,Particles.confine,Particles.restrict,molecule,this]
 --> ⊢ ∫ (x : Fin 29 → Space), kinetic (fun x => 1) f x + (coulomb nuclei x + 208 / 3.881) * f x ^ 2 = …
 simp [kinetic,V,U,coulomb,nuclei,div_eq_mul_inv]
lemma low (f) (H:SS.IsState f): -4169.4≤SS.energy f := by
 obtain ⟨h,c,-,n⟩:=H
 --> h : ContDiff ℝ (↑⊤) f;  c : HasCompactSupport f;  n : ∫ (x : Fin 29 → Space), f x ^ 2 = 1
 have K:=ss fun i k=>ik h c (ev i k)
 --> K : Integrable (fun x => ∑ i, ∑ k, (fderiv ℝ f x) (ev i k) ^ 2 / 2) volume ∧ ∫ (x : X), ∑ i, ∑ k, (fderiv ℝ f x) (ev i k) ^ 2 / 2 = ∑ i, ∑ k, ∫ (x : X), (fderiv ℝ f x) (ev i k) ^ 2 / 2
 have hc:=h.continuous
 --> hc : Continuous f
 have I(a:ℝ):Integrable fun x=>a*f x^2:=ii c (by fun_prop) (by intro x a b;/-> a✝ : ℝ;  x : X;  a : f x = 0;  b : fderiv ℝ f x = 0  ⊢ a✝ * f x ^ 2 = 0 -/ simp [a])
 let G(e:ℝ)(x:X):=(∑i,(16*Q e ‖x i-nu 1.74‖+13*Q e ‖x i-nu (-2.141)‖))*f x^2
 have a(e)(p:0<e):Integrable (G e):=by
  have:Continuous (Q e):=continuous_id.div (by fun_prop) fun x=>by positivity
  exact ii c (by unfold G;fun_prop) (by intro x a b;/-> x : X;  a : f x = 0;  b : fderiv ℝ f x = 0  ⊢ G e x = 0 -/ simp [G,a])
 have b(e)(p:0<e):∫x,G e x≤(∫x,∑i,∑k,fderiv ℝ f x (ev i k)^2/2)+4222.98:=by
  have B(i k):=ibp h c (fc p i k) (ev i k)
  --> B : ∀ (i : Fin 29) (k : Fin 3), Integrable (fun x => ((fderiv ℝ (fun x => F e (x i) k) x) (ev i k) - F e (x i) k ^ 2) / 2 * f x ^ 2) volume ∧ ∫ (x : X), ((fderiv ℝ (fun x => F e (x i) k) x) (ev i k) - F e (x i) k ^ 2) / 2 * f x ^ 2 ≤ ∫ (x : X), (fderiv ℝ f x) (ev i k) ^ 2 / 2
  have S:=ss fun i k=>(B i k).1
  --> S : Integrable (fun x => ∑ i, ∑ k, ((fderiv ℝ (fun x => F e (x i) k) x) (ev i k) - F e (x i) k ^ 2) / 2 * f x ^ 2) volume ∧ ∫ (x : X), ∑ i, ∑ k, ((fderiv ℝ (fun x => F e (x i) k) x) (ev i k) - F e (x i) k ^ 2) / 2 * f x ^ 2 = ∑ i, ∑ k, ∫ (x : X), ((fderiv ℝ (fun x => F e (x i) k) x) (ev i k) - F e (x i) k ^ 2) / 2 * f x ^ 2
  have t:=integral_mono ((a e p).sub (I 4222.98)) S.1 (fun x=>by
   --> x : X
   --> ⊢ (G e - fun x => 4222.98 * f x ^ 2) x ≤ ∑ i, ∑ k, ((fderiv ℝ (fun x => F e (x i) k) x) (ev i k) - F e (x i) k ^ 2) / 2 * f x ^ 2
   simp only [Pi.sub_apply,G,←sum_mul,←sub_mul]
   --> ⊢ (∑ i, (16 * Q e ‖x i - nu 1.74‖ + 13 * Q e ‖x i - nu (-2.141)‖) - 4222.98) * f x ^ 2 ≤ (∑ i, ∑ i_1, ((fderiv ℝ (fun x => F e (x i) i_1) x) (ev i i_1) - F e (x i) i_1 ^ 2) / 2) * f x ^ 2
   refine mul_le_mul_of_nonneg_right ?_ (sq_nonneg _)
   --> ⊢ … - 4222.98 ≤ ∑ i, …
   rw [show (4222.98:ℝ)=∑i:Fin 29,145.62 by norm_num,←sum_sub_distrib]
   --> ⊢ ∑ x_1, (16 * Q e ‖x x_1 - nu 1.74‖ + 13 * Q e ‖x x_1 - nu (-2.141)‖ - 145.62) ≤ …
   refine sum_le_sum fun i _=>le_trans ?_ (pw p x i)
   --> i : Fin 29;  x✝ : i ∈ univ
   --> ⊢ 16 * Q e ‖x i - nu 1.74‖ + 13 * Q e ‖x i - nu (-2.141)‖ - 145.62 ≤ At e (x i) - 145.62
   unfold At;/-> ⊢ … ≤ 16 / R e (x i - nu 1.74) + 13 / R e (x i - nu (-2.141)) - 145.62 -/ linear_combination 16*qr p (x i-nu 1.74)+13*qr p (x i-nu (-2.141)))
  --> t : ∫ (x : X), (G e - fun x => 4222.98 * f x ^ 2) x ≤ ∫ (x : X), ∑ i, ∑ k, ((fderiv ℝ (fun x => F e (x i) k) x) (ev i k) - F e (x i) k ^ 2) / 2 * f x ^ 2
  rw [integral_sub' (a e p) (I _),integral_const_mul,n,S.2] at t
  --> t : (∫ (a : X), G e a) - 4222.98 * 1 ≤ ∑ i, ∑ k, ∫ (x : X), …
  have:=t.trans (sum_le_sum fun i _=>sum_le_sum fun k _=>(B i k).2)
  --> this : (∫ (a : X), G e a) - 4222.98 * 1 ≤ ∑ i, ∑ i_1, ∫ (x : X), (fderiv ℝ f x) (ev i i_1) ^ 2 / 2
  rw [K.2];/-> ⊢ ∫ (x : X), G e x ≤ (∑ i, ∑ k, ∫ (x : X), (fderiv ℝ f x) (ev i k) ^ 2 / 2) + 4222.98 -/ linarith
 have L:=fat (f:=fun n=>G (1/(n+1))) (g:=fun x=>(∑i,U (x i))*f x^2) (fun n=>a _ (by positivity)) (fun n x=>by unfold G Q;positivity) (fun x=>(tendsto_finset_sum _ fun i _=>((ql _).const_mul 16).add ((ql _).const_mul 13)).mul_const _) (fun n=>b _ (by positivity))
 --> L : Integrable (fun x => (∑ i, U (x i)) * f x ^ 2) volume ∧ ∫ (x : X), (∑ i, U (x i)) * f x ^ 2 ≤ (∫ (x : Fin 29 → Space), ∑ i, ∑ k, (fderiv ℝ f x) (ev i k) ^ 2 / 2) + 4222.98
 by_cases z:SS.energy f=0
 --> z : SS.energy f = 0
 · rw [z];/-> ⊢ -4169.4 ≤ 0 -/ norm_num
 --> z : ¬SS.energy f = 0
 rw [en] at z ⊢
 --> z : ¬∫ (x : Fin 29 → Space), ∑ i, ∑ k, (fderiv ℝ f x) (ev i k) ^ 2 / 2 + V x * f x ^ 2 = 0
 --> ⊢ -4169.4 ≤ ∫ (x : Fin 29 → Space), ∑ i, ∑ k, (fderiv ℝ f x) (ev i k) ^ 2 / 2 + V x * f x ^ 2
 have t:=integral_mono ((K.1.sub L.1).add (I (208/3.881))) (Integrable.of_integral_ne_zero z) (fun x=>by
  --> x : X
  --> ⊢ (((fun x => …) - fun x => (∑ i, U (x i)) * f x ^ 2) + fun x => 208 / 3.881 * f x ^ 2) x ≤ ∑ i, ∑ k, (fderiv ℝ f x) (ev i k) ^ 2 / 2 + V x * f x ^ 2
  have:0≤(∑i,∑j∈Iio i,1/‖x i-x j‖)*f x^2:=by positivity
  simp only [Pi.add_apply,Pi.sub_apply,V];/-> ⊢ … - (∑ i, U (x i)) * f x ^ 2 + 208 / 3.881 * f x ^ 2 ≤ … + (∑ i, ∑ j < i, 1 / ‖x i - x j‖ - ∑ i, U (x i) + 208 / 3.881) * f x ^ 2 -/ linarith)
 --> t : ∫ (x : X), (((fun x => ∑ i, ∑ k, (fderiv ℝ f x) (ev i k) ^ 2 / 2) - fun x => (∑ i, U (x i)) * f x ^ 2) + fun x => 208 / 3.881 * f x ^ 2) x ≤ ∫ (x : X), ∑ i, ∑ k, (fderiv ℝ f x) (ev i k) ^ 2 / 2 + V x * f x ^ 2
 rw [integral_add' (K.1.sub L.1) (I _),integral_sub' K.1 L.1,integral_const_mul,n] at t
 --> t : ((∫ (a : X), ∑ i, ∑ k, (fderiv ℝ f a) (ev i k) ^ 2 / 2) - ∫ (a : X), (∑ i, U (a i)) * f a ^ 2) + 208 / 3.881 * 1 ≤ …
 have:53.59≤(208/3.881:ℝ):=by norm_num
 linarith [L.2]

def E (n:ℕ) (x:ℝ):=(1-4*x^2)⁻¹^n*expNegInvGlue (1-4*x^2)
lemma ed (n x):HasDerivAt (E n) (-8*x*(E (n+2) x-n*E (n+1) x)) x := by
 have:=(expNegInvGlue.hasDerivAt_polynomial_eval_inv_mul (.X^n) _).comp x (((hasDerivAt_pow 2 x).const_mul 4).const_sub 1)
 refine (this.congr_deriv ?_).congr_of_eventuallyEq (.of_forall fun t=>by simp [E])
 unfold E
 generalize (1-4*x^2)⁻¹=u
 rw [Polynomial.derivative_X_pow]
 cases n<;>simp<;>ring
@[fun_prop] lemma ec (n):Continuous (E n):=continuous_iff_continuousAt.2 fun x=>(ed n x).continuousAt
lemma ez (n) {x:ℝ} (h:0.5 < |x|):E n x=0:=by
 rw [E,expNegInvGlue.zero_of_nonpos (by nlinarith [sq_abs x]),mul_zero]
def Ok (f:ℝ→ℝ):=Continuous f ∧ ∀x,0.5 < |x|→f x=0
lemma Ok.i {f} (h:Ok f):Integrable f:=h.1.integrable_of_hasCompactSupport (HasCompactSupport.intro (isCompact_closedBall 0 0.5) fun x hx=>h.2 x (by simpa using hx))
lemma Ok.s {f} (h:Ok f):Integrable fun x=>f x^2:=Ok.i ⟨h.1.pow 2,fun x p=>by simp [h.2 x p]⟩
def g (x:ℝ):= -8*x*E 2 x
lemma o0:Ok (E 0):=⟨ec 0,fun _=>ez 0⟩
lemma o1:Ok g:=⟨by unfold g;fun_prop,fun x h=>by simp [g,ez _ h]⟩
lemma gk:∫x,g x^2≤13.6*∫x,E 0 x^2:=by
 let d(x:ℝ):=(E 0 x+x*g x)*(6*E 2 x+6.8*E 0 x)-8*x^2*E 0 x*(6*E 4 x-12*E 3 x+6.8*E 2 x)
 have a:Integrable d:=Ok.i ⟨by unfold d g;fun_prop,fun x h=>by simp [d,ez _ h]⟩
 have b:∫x,d x=0:=integral_eq_zero_of_hasDerivAt_of_integrable (f:=fun x=>x*E 0 x*(6*E 2 x+6.8*E 0 x)) (fun x=>(((hasDerivAt_id' x).mul (ed 0 x)).mul (((ed 2 x).const_mul 6).add ((ed 0 x).const_mul 6.8))).congr_deriv (by simp [d,g];ring)) a (Ok.i ⟨by fun_prop,fun x h=>by simp [ez _ h]⟩)
 have t:=integral_mono (o1.s.add a) (o0.s.const_mul 13.6) (fun x=>by
  --> x : ℝ  ⊢ ((fun x => g x ^ 2) + d) x ≤ 13.6 * E 0 x ^ 2
  simp only [Pi.add_apply,d,g,E]
  rcases le_or_gt (1-4*x^2) 0 with h|h
  --> h : 1 - 4 * x ^ 2 ≤ 0  ⊢ (long)
  · simp [expNegInvGlue.zero_of_nonpos h]
  --> h : 0 < 1 - 4 * x ^ 2  ⊢ (long)
  have P(t:ℝ):0≤6.8*t^4+27.2*(1-t)*t^2-24*(1-t)*t-6*t^2+8*(1-t)∨1<t:=by
   by_cases q:1<t
   --> q : 1 < t
   · exact .inr q
   --> q : ¬1 < t
   left
   --> ⊢ 0 ≤ 6.8 * t ^ 4 + 27.2 * (1 - t) * t ^ 2 - 24 * (1 - t) * t - 6 * t ^ 2 + 8 * (1 - t)
   have q:0≤1-t:=by linarith
   nlinarith [sq_nonneg ((1-t)^2-0.1),sq_nonneg (t-0.68),mul_nonneg q (sq_nonneg (t-0.68))]
  have p:=(P (1-4*x^2)).resolve_right (by nlinarith)
  --> p : 0 ≤ 6.8 * (1 - 4 * x ^ 2) ^ 4 + 27.2 * (1 - (1 - 4 * x ^ 2)) * (1 - 4 * x ^ 2) ^ 2 - 24 * (1 - (1 - 4 * x ^ 2)) * (1 - 4 * x ^ 2) - 6 * (1 - 4 * x ^ 2) ^ 2 + 8 * (1 - (1 - 4 * x ^ 2))
  --> ⊢ (long)
  generalize expNegInvGlue _=z
  --> z : ℝ
  --> ⊢ (-8 * x * ((1 - 4 * x ^ 2)⁻¹ ^ 2 * z)) ^ 2 + (((1 - 4 * x ^ 2)⁻¹ ^ 0 * z + x * (-8 * x * ((1 - 4 * x ^ 2)⁻¹ ^ 2 * z))) * (6 * ((1 - 4 * x ^ 2)⁻¹ ^ 2 * z) + 6.8 * ((1 - 4 * x ^ 2)⁻¹ ^ 0 * z)) - 8 * x ^ 2 * ((1 - 4 * x ^ 2)⁻¹ ^ 0 * z) * (6 * ((1 - 4 * x ^ 2)⁻¹ ^ 4 * z) - 12 * ((1 - 4 * x ^ 2)⁻¹ ^ 3 * z) + 6.8 * ((1 - 4 * x ^ 2)⁻¹ ^ 2 * z))) ≤ 13.6 * ((1 - 4 * x ^ 2)⁻¹ ^ 0 * z) ^ 2
  have:=mul_nonneg p (sq_nonneg z)
  --> this : 0 ≤ (6.8 * (1 - 4 * x ^ 2) ^ 4 + 27.2 * (1 - (1 - 4 * x ^ 2)) * (1 - 4 * x ^ 2) ^ 2 - 24 * (1 - (1 - 4 * x ^ 2)) * (1 - 4 * x ^ 2) - 6 * (1 - 4 * x ^ 2) ^ 2 + 8 * (1 - (1 - 4 * x ^ 2))) * z ^ 2
  generalize ht:1-4*x^2=t at h ⊢
  --> t : ℝ;  ht : 1 - 4 * x ^ 2 = t;  h : 0 < t
  --> ⊢ (-8 * x * (t⁻¹ ^ 2 * z)) ^ 2 + ((t⁻¹ ^ 0 * z + x * (-8 * x * (t⁻¹ ^ 2 * z))) * (6 * (t⁻¹ ^ 2 * z) + 6.8 * (t⁻¹ ^ 0 * z)) - 8 * x ^ 2 * (t⁻¹ ^ 0 * z) * (6 * (t⁻¹ ^ 4 * z) - 12 * (t⁻¹ ^ 3 * z) + 6.8 * (t⁻¹ ^ 2 * z))) ≤ 13.6 * (t⁻¹ ^ 0 * z) ^ 2
  field_simp
  --> ⊢ z ^ 2 * (8 ^ 2 * x ^ 2 + ((t ^ 2 + -(8 * x ^ 2)) * (6 + t ^ 2 * 6.8) - 8 * x ^ 2 * (6 - t * 12 + t ^ 2 * 6.8))) ≤ t ^ 4 * z ^ 2 * 13.6
  subst ht
  --> h : 0 < 1 - 4 * x ^ 2
  --> ⊢ z ^ 2 * (8 ^ 2 * x ^ 2 + (((1 - 4 * x ^ 2) ^ 2 + -(8 * x ^ 2)) * (6 + (1 - 4 * x ^ 2) ^ 2 * 6.8) - 8 * x ^ 2 * (6 - (1 - 4 * x ^ 2) * 12 + (1 - 4 * x ^ 2) ^ 2 * 6.8))) ≤ (1 - 4 * x ^ 2) ^ 4 * z ^ 2 * 13.6
  linarith)
 --> t : ∫ (x : ℝ), ((fun x => g x ^ 2) + d) x ≤ ∫ (x : ℝ), 13.6 * E 0 x ^ 2
 rwa [integral_add' o1.s a,b,add_zero,integral_const_mul] at t
lemma ap:0<∫x,E 0 x^2:=integral_pos_of_integrable_nonneg_nonzero (x:=0) (by fun_prop) o0.s (fun x=>sq_nonneg _) (by simp [E,expNegInvGlue])
abbrev P:=Equiv.Perm (Fin 29)
abbrev J:=Fin 29×Fin 3
def B (p:J→ℝ→ℝ) (s:P) (x:X):=∏j:J,p j (x j.1 j.2-Numerics.c (s j.1) j.2)
def sg (s:P):ℝ:=(s.sign:ℤ)
@[irreducible] def PP:Finset P:=univ
lemma mp (s):s∈PP:=by unfold PP;/-> ⊢ s ∈ univ -/ exact mem_univ s
def D (p:J→ℝ→ℝ) (x:X):=∑s∈PP,sg s*B p s x
def In (i:Fin 29) (y:Space):=∀k:Fin 3,|y k-Numerics.c i k|≤0.5
lemma bi {p s x} (o:∀j,Ok (p j)) (h:B p s x≠0) (i):In (s i) (x i):=fun k=>not_lt.1 fun q=>h (prod_eq_zero (mem_univ (i,k)) ((o _).2 _ q))
lemma nr {i j x y} (a:In i x) (b:In j y):Numerics.near i j≤‖x-y‖:=by
 rw [Numerics.near,EuclideanSpace.norm_eq,sum_range]
 --> ⊢ √(∑ i_1, max (|Numerics.c ↑i ↑i_1 - Numerics.c ↑j ↑i_1| - 1) 0 ^ 2) ≤ √(∑ i, ‖(x - y).ofLp i‖ ^ 2)
 refine Real.sqrt_le_sqrt (sum_le_sum fun k _=>pow_le_pow_left₀ (by simp) ?_ 2)
 --> k : Fin 3;  x✝ : k ∈ univ  ⊢ max (|Numerics.c ↑i ↑k - Numerics.c ↑j ↑k| - 1) 0 ≤ ‖(x - y).ofLp k‖
 have:=a k
 --> this : |x.ofLp k - Numerics.c ↑i ↑k| ≤ 0.5
 have:=b k
 --> this : |y.ofLp k - Numerics.c ↑j ↑k| ≤ 0.5
 simp
 --> ⊢ |Numerics.c ↑i ↑k - Numerics.c ↑j ↑k| ≤ |x.ofLp k - y.ofLp k| + 1
 linarith [a k,b k,abs_sub_comm (x k) (Numerics.c i k),abs_sub_le (Numerics.c i k) (x k) (Numerics.c j k),abs_sub_le (x k) (y k) (Numerics.c j k)]
lemma np (H:Facts) {i j:Fin 29} (h:i≠j):0<Numerics.near i j:=
 (H.2.1 i (by simp) j (by simp)).resolve_left (by omega)
lemma di (H:Facts) {p} (o:∀j,Ok (p j)):∫x,D p x^2=PP.card*∏j,∫t,p j t^2:=by
 have a(x):D p x^2=∑s∈PP,B p s x^2:=by
  rw [D,sq,sum_mul_sum]
  --> ⊢ ∑ i ∈ PP, ∑ j ∈ PP, sg i * B p i x * (sg j * B p j x) = ∑ s ∈ PP, B p s x ^ 2
  refine sum_congr rfl fun s _=>?_
  --> s : P;  x✝ : s ∈ PP  ⊢ ∑ j ∈ PP, sg s * B p s x * (sg j * B p j x) = B p s x ^ 2
  rw [sum_eq_single_of_mem s (mp s)]
  --> ⊢ sg s * B p s x * (sg s * B p s x) = B p s x ^ 2
  · rcases Int.units_eq_one_or s.sign with h|h<;>simp [sg,h,sq]
  --> ⊢ ∀ b ∈ PP, b ≠ s → sg s * B p s x * (sg b * B p b x) = 0
  intro t _ n
  --> t : P;  a✝ : t ∈ PP;  n : t ≠ s  ⊢ sg s * B p s x * (sg t * B p t x) = 0
  by_contra z
  --> z : ¬sg s * B p s x * (sg t * B p t x) = 0  ⊢ False
  refine n (Equiv.ext fun i=>by_contra fun q=>?_)
  --> i : Fin 29;  q : ¬t i = s i
  have:=nr (bi o (right_ne_zero_of_mul (right_ne_zero_of_mul z)) i) (bi o (right_ne_zero_of_mul (left_ne_zero_of_mul z)) i)
  --> this : Numerics.near ↑(t i) ↑(s i) ≤ ‖x i - x i‖
  rw [sub_self,norm_zero] at this;/-> this : Numerics.near ↑(t i) ↑(s i) ≤ 0 -/ linarith [np H q]
 have m:=PiLp.volume_preserving_ofLp (Fin 3)
 --> m : MeasurePreserving WithLp.ofLp volume volume
 simp only [a,B,←prod_pow,Fintype.prod_prod_type]
 --> ⊢ ∫ (x : X), ∑ x_1 ∈ PP, ∏ x_2, ∏ x_3, p (x_2, x_3) ((x x_2).ofLp x_3 - Numerics.c ↑(x_1 x_2) ↑x_3) ^ 2 = ↑(#PP) * ∏ x, ∏ y, ∫ (t : ℝ), p (x, y) t ^ 2
 rw [integral_finset_sum,←nsmul_eq_mul,←sum_const]
 --> ⊢ ∑ i ∈ PP, ∫ (a : X), ∏ x, ∏ x_1, p (x, x_1) ((a x).ofLp x_1 - Numerics.c ↑(i x) ↑x_1) ^ 2 = ∑ _x ∈ PP, ∏ x, ∏ y, ∫ (t : ℝ), p (x, y) t ^ 2
 · refine sum_congr rfl fun s _=>?_
   --> s : P;  x✝ : s ∈ PP
   --> ⊢ ∫ (a : X), ∏ x, ∏ x_1, p (x, x_1) ((a x).ofLp x_1 - Numerics.c ↑(s x) ↑x_1) ^ 2 = ∏ x, ∏ y, ∫ (t : ℝ), p (x, y) t ^ 2
   rw [integral_fintype_prod_volume_eq_prod (fun i (y:Space)=>∏k,p (i,k) (y k-Numerics.c (s i) k)^2)]
   --> ⊢ ∏ i, ∫ (x : Space), ∏ k, p (i, k) (x.ofLp k - Numerics.c ↑(s i) ↑k) ^ 2 = ∏ x, ∏ y, ∫ (t : ℝ), p (x, y) t ^ 2
   refine prod_congr rfl fun i _=>?_
   --> i : Fin 29;  x✝ : i ∈ univ
   --> ⊢ ∫ (x : Space), ∏ k, p (i, k) (x.ofLp k - Numerics.c ↑(s i) ↑k) ^ 2 = ∏ y, ∫ (t : ℝ), p (i, y) t ^ 2
   rw [m.integral_comp (MeasurableEquiv.toLp 2 _).symm.measurableEmbedding (fun y=>∏k,p (i,k) (y k-Numerics.c (s i) k)^2),integral_fintype_prod_volume_eq_prod (fun k y=>p (i,k) (y-Numerics.c (s i) k)^2)]
   --> ⊢ ∏ i_1, ∫ (x : ℝ), p (i, i_1) (x - Numerics.c ↑(s i) ↑i_1) ^ 2 = ∏ y, ∫ (t : ℝ), p (i, y) t ^ 2
   exact prod_congr rfl fun k _=>integral_sub_right_eq_self (fun t=>p (i,k) t^2) _
 --> ⊢ ∀ i ∈ PP, Integrable (fun x => ∏ x_1, ∏ x_2, p (x_1, x_2) ((x x_1).ofLp x_2 - Numerics.c ↑(i x_1) ↑x_2) ^ 2) volume
 intro s _
 --> s : P;  a✝ : s ∈ PP
 --> ⊢ Integrable (fun x => ∏ x_1, ∏ x_2, p (x_1, x_2) ((x x_1).ofLp x_2 - Numerics.c ↑(s x_1) ↑x_2) ^ 2) volume
 exact Integrable.fintype_prod (f:=fun i (y:Space)=>∏k,p (i,k) (y k-Numerics.c (s i) k)^2) fun i=>m.integrable_comp_of_integrable (Integrable.fintype_prod fun k=>(o (i,k)).s.comp_sub_right (Numerics.c (s i) k))
def W (a:ℝ) (x:X):=a*D (fun _=>E 0) x
lemma wc (a):ContDiff ℝ (⊤:ℕ∞) (W a):=by
 refine contDiff_const.mul (ContDiff.sum fun s _=>contDiff_const.mul (contDiff_prod fun j _=>?_))
 --> s : P;  x✝¹ : s ∈ PP;  j : J;  x✝ : j ∈ univ
 --> ⊢ ContDiff ℝ ↑⊤ fun y => (fun x => E 0) j ((y j.1).ofLp j.2 - Numerics.c ↑(s j.1) ↑j.2)
 simp only [E,pow_zero,one_mul]
 --> ⊢ ContDiff ℝ ↑⊤ fun y => expNegInvGlue (1 - 4 * ((y j.1).ofLp j.2 - Numerics.c ↑(s j.1) ↑j.2) ^ 2)
 exact expNegInvGlue.contDiff.comp (by fun_prop)
lemma dw (a x i k):fderiv ℝ (W a) x (ev i k)=a*D (fun j=>if j=(i,k) then g else E 0) x:=by
 refine line (wc a) (HasDerivAt.const_mul a (HasDerivAt.fun_sum fun s _=>HasDerivAt.const_mul _ ?_))
 --> s : P;  x✝ : s ∈ PP
 --> ⊢ HasDerivAt (fun t => B (fun x => E 0) s (x + t • ev i k)) (B (fun j => if j = (i, k) then g else E 0) s x) 0
 simp only [B,←mul_prod_erase univ _ (mem_univ (i,k))]
 --> ⊢ HasDerivAt (fun t => E 0 (((x + t • ev i k) i).ofLp k - Numerics.c ↑(s i) ↑k) * ∏ x_1 ∈ univ.erase (i, k), E 0 (((x + t • ev i k) x_1.1).ofLp x_1.2 - Numerics.c ↑(s x_1.1) ↑x_1.2)) ((if True then g else E 0) ((x i).ofLp k - Numerics.c ↑(s i) ↑k) * ∏ x_1 ∈ univ.erase (i, k), (if x_1 = (i, k) then g else E 0) ((x x_1.1).ofLp x_1.2 - Numerics.c ↑(s x_1.1) ↑x_1.2)) 0
 have:=((ed 0 _).comp (0:ℝ) (((hasDerivAt_id' (0:ℝ)).const_add (x i k)).sub_const (Numerics.c (s i) k))).mul_const (∏j∈univ.erase (i,k),E 0 (x j.1 j.2-Numerics.c (s j.1) j.2))
 --> this : HasDerivAt (fun y => (E 0 ∘ fun x_1 => (x i).ofLp k + x_1 - Numerics.c ↑(s i) ↑k) y * ∏ j ∈ univ.erase (i, k), E 0 ((x j.1).ofLp j.2 - Numerics.c ↑(s j.1) ↑j.2)) (-8 * ((x i).ofLp k + 0 - Numerics.c ↑(s i) ↑k) * (E (0 + 2) ((x i).ofLp k + 0 - Numerics.c ↑(s i) ↑k) - ↑0 * E (0 + 1) ((x i).ofLp k + 0 - Numerics.c ↑(s i) ↑k)) * 1 * ∏ j ∈ univ.erase (i, k), E 0 ((x j.1).ofLp j.2 - Numerics.c ↑(s j.1) ↑j.2)) 0
 refine (this.congr_deriv ?_).congr_of_eventuallyEq (.of_forall fun t=>?_)
 --> ⊢ -8 * ((x i).ofLp k + 0 - Numerics.c ↑(s i) ↑k) * (E (0 + 2) ((x i).ofLp k + 0 - Numerics.c ↑(s i) ↑k) - ↑0 * E (0 + 1) ((x i).ofLp k + 0 - Numerics.c ↑(s i) ↑k)) * 1 * ∏ j ∈ univ.erase (i, k), E 0 ((x j.1).ofLp j.2 - Numerics.c ↑(s j.1) ↑j.2) = … * …
 · exact congrArg₂ (·*·) (by simp [g]) (prod_congr rfl fun j h=>by rw [if_neg (ne_of_mem_erase h)])
 --> t : ℝ
 --> ⊢ … t = (fun y => (E 0 ∘ fun x_1 => (x i).ofLp k + x_1 - Numerics.c ↑(s i) ↑k) y * ∏ j ∈ univ.erase (i, k), E 0 ((x j.1).ofLp j.2 - Numerics.c ↑(s j.1) ↑j.2)) t
 refine congrArg₂ (·*·) (by simp) (prod_congr rfl fun ⟨j,l⟩ h=>?_)
 --> x✝ : Fin 29 × Fin 3;  j : Fin 29;  l : Fin 3;  h : (j, l) ∈ univ.erase (i, k)
 --> ⊢ E 0 (((x + t • ev i k) (j, l).1).ofLp (j, l).2 - Numerics.c ↑(s (j, l).1) ↑(j, l).2) = E 0 ((x (j, l).1).ofLp (j, l).2 - Numerics.c ↑(s (j, l).1) ↑(j, l).2)
 clear this
 by_cases q:j=i<;>simp_all
lemma wi {a x} (h:W a x≠0):∃s:P,∀i,In (s i) (x i):=by
 obtain ⟨s,_,q⟩:=exists_ne_zero_of_sum_ne_zero (right_ne_zero_of_mul h)
 --> s : P;  left✝ : s ∈ PP;  q : sg s * B (fun x => E 0) s x ≠ 0
 exact ⟨s,bi (fun _=>o0) (right_ne_zero_of_mul q)⟩
lemma ia {i y} (h:In i y) (k) (z:ℝ):|y k-z|≤|Numerics.c i k-z|+0.5:=by linarith [h k,abs_sub_le (y k) (Numerics.c i k) z]
lemma ir (H:Facts) {i y} (h:In i y):y∈region:=by
 refine lt_of_le_of_lt ?_ (show _<(1:ℝ) from by simpa using H.1 i (by simp))
 --> ⊢ (y.ofLp 0 / 2.6) ^ 2 + (y.ofLp 1 / 2.1) ^ 2 + (y.ofLp 2 / 5.8) ^ 2 ≤ ((|Numerics.c (↑i) 0| + 0.5) / 2.6) ^ 2 + ((|Numerics.c (↑i) 1| + 0.5) / 2.1) ^ 2 + ((|Numerics.c (↑i) 2| + 0.5) / 5.8) ^ 2
 have a(k):y k^2≤(|Numerics.c i k|+0.5)^2:=by simpa using pow_le_pow_left₀ (abs_nonneg _) (ia h k 0) 2
 have p:=a 0;have q:=a 1;have r:=a 2
 --> p : y.ofLp 0 ^ 2 ≤ (|Numerics.c ↑i ↑0| + 0.5) ^ 2;  q : y.ofLp 1 ^ 2 ≤ (|Numerics.c ↑i ↑1| + 0.5) ^ 2
 --> r : y.ofLp 2 ^ 2 ≤ (|Numerics.c ↑i ↑2| + 0.5) ^ 2
 norm_num at p q r ⊢;/-> p : y.ofLp 0 ^ 2 ≤ (|Numerics.c (↑i) 0| + 1 / 2) ^ 2;  q : y.ofLp 1 ^ 2 ≤ (|Numerics.c (↑i) 1| + 1 / 2) ^ 2;  r : y.ofLp 2 ^ 2 ≤ (|Numerics.c (↑i) 2| + 1 / 2) ^ 2  ⊢ (y.ofLp 0 / (13 / 5)) ^ 2 + (y.ofLp 1 / (21 / 10)) ^ 2 + (y.ofLp 2 / (29 / 5)) ^ 2 ≤ ((|Numerics.c (↑i) 0| + 1 / 2) / (13 / 5)) ^ 2 + ((|Numerics.c (↑i) 1| + 1 / 2) / (21 / 10)) ^ 2 + ((|Numerics.c (↑i) 2| + 1 / 2) / (29 / 5)) ^ 2 -/ linarith
lemma fr {i y z} (h:In i y) (n:y≠nu z):1/Numerics.far i z≤1/‖y-nu z‖:=by
 refine one_div_le_one_div_of_le (norm_pos_iff.2 (sub_ne_zero.2 n)) ?_
 --> ⊢ ‖y - nu z‖ ≤ Numerics.far (↑i) z
 rw [Numerics.far,EuclideanSpace.norm_eq,sum_range]
 --> ⊢ √(∑ i, ‖(y - nu z).ofLp i‖ ^ 2) ≤ √(∑ i_1, (|Numerics.c ↑i ↑i_1 - if ↑i_1 = 2 then z else 0| + 0.5) ^ 2)
 refine Real.sqrt_le_sqrt (sum_le_sum fun k _=>pow_le_pow_left₀ (by simp) ?_ 2)
 --> k : Fin 3;  x✝ : k ∈ univ  ⊢ ‖(y - nu z).ofLp k‖ ≤ |Numerics.c ↑i ↑k - if ↑k = 2 then z else 0| + 0.5
 have:=ia h k (nu z k)
 --> this : |y.ofLp k - (nu z).ofLp k| ≤ |Numerics.c ↑i ↑k - (nu z).ofLp k| + 0.5
 fin_cases k<;>norm_num at this ⊢<;>exact this
lemma vb (H:Facts) {a x} (h:W a x≠0) (n:∀i,x i≠nu 1.74) (m:∀i,x i≠nu (-2.141)):V x≤44+53.6:=by
 obtain ⟨s,q⟩:=wi h
 --> s : P;  q : ∀ (i : Fin 29), In (s i) (x i)
 have t:=H.2.2.1
 --> t : ∑ i ∈ range 29, ((∑ j ∈ range 29, if i = j then 0 else 1 / Numerics.near i j) / 2 - (16 / Numerics.far i 1.74 + 13 / Numerics.far i (-2.141))) ≤ 44
 simp only [sum_range,Fin.val_inj] at t
 --> t : ∑ x, ((∑ x_1, if x = x_1 then 0 else 1 / Numerics.near ↑x ↑x_1) / 2 - (16 / Numerics.far (↑x) 1.74 + 13 / Numerics.far (↑x) (-2.141))) ≤ 44
 have u:∑i,((∑j,1/‖x i-x j‖)/2-U (x i))≤44:=by
  refine le_trans ?_ t
  --> ⊢ … ≤ ∑ x, ((∑ x_1, if x = x_1 then 0 else 1 / Numerics.near ↑x ↑x_1) / 2 - (16 / Numerics.far (↑x) 1.74 + 13 / Numerics.far (↑x) (-2.141)))
  conv_rhs=>rw [←Equiv.sum_comp s]
  --> ⊢ … ≤ ∑ i, ((∑ x, if s i = x then 0 else 1 / Numerics.near ↑(s i) ↑x) / 2 - (16 / Numerics.far (↑(s i)) 1.74 + 13 / Numerics.far (↑(s i)) (-2.141)))
  refine sum_le_sum fun i _=>sub_le_sub (div_le_div_of_nonneg_right ?_ zero_le_two) ?_
  --> i : Fin 29;  x✝ : i ∈ univ
  --> ⊢ ∑ j, 1 / ‖x i - x j‖ ≤ ∑ x, if s i = x then 0 else 1 / Numerics.near ↑(s i) ↑x
  · conv_rhs=>rw [←Equiv.sum_comp s]
    --> ⊢ ∑ j, 1 / ‖x i - x j‖ ≤ ∑ i_1, if s i = s i_1 then 0 else 1 / Numerics.near ↑(s i) ↑(s i_1)
    refine sum_le_sum fun j _=>?_
    --> j : Fin 29;  x✝ : j ∈ univ
    --> ⊢ 1 / ‖x i - x j‖ ≤ if s i = s j then 0 else 1 / Numerics.near ↑(s i) ↑(s j)
    split_ifs with e
    --> e : s i = s j  ⊢ 1 / ‖x i - x j‖ ≤ 0
    · simp [s.injective e]
    --> e : ¬s i = s j  ⊢ 1 / ‖x i - x j‖ ≤ 1 / Numerics.near ↑(s i) ↑(s j)
    simpa using one_div_le_one_div_of_le (np H e) (nr (q i) (q j))
  --> i : Fin 29;  x✝ : i ∈ univ
  --> ⊢ 16 / Numerics.far (↑(s i)) 1.74 + 13 / Numerics.far (↑(s i)) (-2.141) ≤ U (x i)
  unfold U;/-> ⊢ … ≤ 16 * (1 / ‖x i - nu 1.74‖) + 13 * (1 / ‖x i - nu (-2.141)‖) -/ linear_combination 16*fr (q i) (n i)+13*fr (q i) (m i)
 have e(i j):1/‖x i-x j‖=(if j < i then 1/‖x i-x j‖ else 0)+(if i<j then 1/‖x j-x i‖ else 0):=by
  rcases lt_trichotomy i j with h|h|h
  --> h : i < j
  · simp [h,h.not_gt,norm_sub_rev]
  --> h : i = j
  · simp [h]
  --> h : j < i
  · simp [h,h.not_gt]
 rw [sum_sub_distrib,←sum_div,sum_congr rfl fun i _=>sum_congr rfl fun j _=>e i j] at u
 --> u : (∑ i, ∑ j, ((if j < i then 1 / ‖x i - x j‖ else 0) + if i < j then 1 / ‖x j - x i‖ else 0)) / 2 - ∑ x_1, U (x x_1) ≤ 44
 simp only [sum_add_distrib] at u
 --> u : ((∑ x_1, ∑ x_2, if x_2 < x_1 then 1 / ‖x x_1 - x x_2‖ else 0) + ∑ x_1, ∑ x_2, if x_1 < x_2 then 1 / ‖x x_2 - x x_1‖ else 0) / 2 - ∑ x_1, U (x x_1) ≤ 44
 rw [sum_comm (f:=fun i j=>if i<j then 1/‖x j-x i‖ else 0)] at u
 --> u : (… + ∑ y, ∑ x_1, if x_1 < y then 1 / ‖x y - x x_1‖ else 0) / 2 - ∑ x_1, U (x x_1) ≤ 44
 simp only [←sum_filter,filter_gt_eq_Iio] at u
 --> u : (∑ x_1, ∑ x_2 < x_1, 1 / ‖x x_1 - x x_2‖ + ∑ x_1, ∑ x_2 < x_1, 1 / ‖x x_1 - x x_2‖) / 2 - ∑ x_1, U (x x_1) ≤ 44
 have:(208/3.881:ℝ)≤53.6:=by norm_num
 unfold V;/-> ⊢ ∑ i, ∑ j < i, 1 / ‖x i - x j‖ - ∑ i, U (x i) + 208 / 3.881 ≤ 44 + 53.6 -/ linarith
lemma up (H:Facts):∃f,SS.IsState f ∧ SS.energy f≤44+645.2:=by
 have p:0<∫x,D (fun _=>E 0) x^2:=by
  rw [di H fun _=>o0];/-> ⊢ 0 < ↑(#PP) * ∏ j, ∫ (t : ℝ), E 0 t ^ 2 -/ exact mul_pos (Nat.cast_pos.2 (card_pos.2 ⟨1,mp 1⟩)) (prod_pos fun _ _=>ap)
 --> p : 0 < ∫ (x : X), D (fun x => E 0) x ^ 2
 obtain ⟨a,n⟩:∃a,∫x,W a x^2=1:=⟨√(∫x,D (fun _=>E 0) x^2)⁻¹,by
  --> ⊢ ∫ (x : X), W (√(∫ (x : X), D (fun x => E 0) x ^ 2)⁻¹) x ^ 2 = 1
  simp only [W,mul_pow,integral_const_mul];/-> ⊢ √(∫ (x : X), D (fun x => E 0) x ^ 2)⁻¹ ^ 2 * ∫ (a : X), D (fun x => E 0) a ^ 2 = 1 -/ rw [Real.sq_sqrt (inv_pos.2 p).le,inv_mul_cancel₀ p.ne']⟩
 have r(x)(h:W a x≠0)(i):x i∈region:=(wi h).elim fun s q=>ir H (q i)
 have c:HasCompactSupport (W a):=HasCompactSupport.intro (isCompact_closedBall 0 6) fun x h=>by_contra fun q=>h (by
  --> x : X;  h : x ∉ Metric.closedBall 0 6;  q : ¬W a x = 0  ⊢ x ∈ Metric.closedBall 0 6
  rw [mem_closedBall_zero_iff,pi_norm_le_iff_of_nonneg (by norm_num)]
  --> ⊢ ∀ (i : Fin 29), ‖x i‖ ≤ 6
  intro i
  --> i : Fin 29
  have:_<(1:ℝ):=r x q i
  --> this : ((x i).ofLp 0 / 2.6) ^ 2 + ((x i).ofLp 1 / 2.1) ^ 2 + ((x i).ofLp 2 / 5.8) ^ 2 < 1
  apply le_of_sq_le_sq _ (by norm_num)
  --> ⊢ ‖x i‖ ^ 2 ≤ 6 ^ 2
  rw [EuclideanSpace.real_norm_sq_eq,Fin.sum_univ_three]
  --> ⊢ (x i).ofLp 0 ^ 2 + (x i).ofLp 1 ^ 2 + (x i).ofLp 2 ^ 2 ≤ 6 ^ 2
  norm_num [div_pow] at this;/-> this : (x i).ofLp 0 ^ 2 / (169 / 25) + (x i).ofLp 1 ^ 2 / (441 / 100) + (x i).ofLp 2 ^ 2 / (841 / 25) < 1 -/ linarith [sq_nonneg (x i 0),sq_nonneg (x i 1)])
 refine ⟨W a,⟨wc a,c,⟨fun i j h _ x=>?_,r⟩,n⟩,?_⟩
 --> i j : Fin 29;  h : i ≠ j;  x✝ : ↑i < 15 ↔ ↑j < 15;  x : Fin 29 → Space
 --> ⊢ W a (x ∘ ⇑(Equiv.swap i j)) = -W a x
 · unfold W D
   --> ⊢ a * ∑ s ∈ PP, sg s * B (fun x => E 0) s (x ∘ ⇑(Equiv.swap i j)) = -(a * ∑ s ∈ PP, sg s * B (fun x => E 0) s x)
   rw [←mul_neg,←sum_neg_distrib]
   --> ⊢ … = a * ∑ x_1 ∈ PP, -(sg x_1 * B (fun x => E 0) x_1 x)
   refine congrArg (a*·) (sum_equiv (Equiv.mulRight (Equiv.swap i j)) (by simp [mp]) fun s _=>?_)
   --> s : P;  x✝ : s ∈ PP
   --> ⊢ … = -(sg ((Equiv.mulRight (Equiv.swap i j)) s) * B (fun x => E 0) ((Equiv.mulRight (Equiv.swap i j)) s) x)
   rw [←neg_mul]
   --> ⊢ sg s * B (fun x => E 0) s (x ∘ ⇑(Equiv.swap i j)) = -sg ((Equiv.mulRight (Equiv.swap i j)) s) * B (fun x => E 0) ((Equiv.mulRight (Equiv.swap i j)) s) x
   refine congrArg₂ (·*·) (by simp [sg,h]) ?_
   --> ⊢ B (fun x => E 0) s (x ∘ ⇑(Equiv.swap i j)) = B (fun x => E 0) ((Equiv.mulRight (Equiv.swap i j)) s) x
   exact Fintype.prod_equiv ((Equiv.swap i j).prodCongr (.refl _)) _ _ fun j=>by simp
 --> ⊢ SS.energy (W a) ≤ 44 + 645.2
 have k(i k):∫x,fderiv ℝ (W a) x (ev i k)^2/2≤6.8:=by
  simp only [dw,integral_div]
  --> ⊢ (∫ (a_1 : X), (a * D (fun j => if j = (i, k) then g else E 0) a_1) ^ 2) / 2 ≤ 6.8
  simp only [W,mul_pow,integral_const_mul] at n ⊢
  --> n : a ^ 2 * ∫ (a : X), D (fun x => E 0) a ^ 2 = 1
  --> ⊢ (a ^ 2 * ∫ (a : X), D (fun j => if j = (i, k) then g else E 0) a ^ 2) / 2 ≤ 6.8
  rw [di H fun _=>o0,←mul_prod_erase univ _ (mem_univ (i,k))] at n
  --> n : a ^ 2 * (↑(#PP) * ((∫ (t : ℝ), E 0 t ^ 2) * ∏ x ∈ univ.erase (i, k), ∫ (t : ℝ), E 0 t ^ 2)) = 1
  rw [di H (fun j=>by split_ifs;exacts [o1,o0]),←mul_prod_erase univ _ (mem_univ (i,k)),if_pos rfl,prod_congr rfl (g:=fun _=>∫t,E 0 t^2) fun j h=>by rw [if_neg (ne_of_mem_erase h)]]
  --> ⊢ a ^ 2 * (↑(#PP) * ((∫ (t : ℝ), g t ^ 2) * ∏ x ∈ univ.erase (i, k), ∫ (t : ℝ), E 0 t ^ 2)) / 2 ≤ 6.8
  have:0≤a^2*PP.card*∏j∈univ.erase (i,k),∫t,E 0 t^2:=by positivity
  linarith [mul_le_mul_of_nonneg_left gk this]
 have K:=ss fun i k=>ik (wc a) c (ev i k)
 --> K : Integrable (fun x => ∑ i, ∑ k, (fderiv ℝ (W a) x) (ev i k) ^ 2 / 2) volume ∧ ∫ (x : X), ∑ i, ∑ k, (fderiv ℝ (W a) x) (ev i k) ^ 2 / 2 = ∑ i, ∑ k, ∫ (x : X), (fderiv ℝ (W a) x) (ev i k) ^ 2 / 2
 have I:=(integrable_of_integral_eq_one n).const_mul (44+53.6)
 --> I : Integrable (fun x => (44 + 53.6) * W a x ^ 2) volume
 by_cases z:SS.energy (W a)=0
 --> z : SS.energy (W a) = 0
 · rw [z];/-> ⊢ 0 ≤ 44 + 645.2 -/ norm_num
 --> z : ¬SS.energy (W a) = 0
 rw [en] at z ⊢
 --> z : ¬∫ (x : Fin 29 → Space), ∑ i, ∑ k, (fderiv ℝ (W a) x) (ev i k) ^ 2 / 2 + V x * W a x ^ 2 = 0
 --> ⊢ ∫ (x : Fin 29 → Space), ∑ i, ∑ k, (fderiv ℝ (W a) x) (ev i k) ^ 2 / 2 + V x * W a x ^ 2 ≤ 44 + 645.2
 have A(y:Space):∀ᵐx:X,∀i,x i≠y:=ae_all_iff.2 fun i=>by rw [volume_pi];/-> y : Space;  i : Fin 29  ⊢ ∀ᵐ (a : X) ∂Measure.pi fun x => volume, a i ≠ y -/ exact Measure.ae_eval_ne (fun _:Fin 29=>(volume:Measure Space)) i y
 have t:=integral_mono_ae (Integrable.of_integral_ne_zero z) (K.1.add I) (by
  --> ⊢ (fun a_1 => ∑ i, ∑ k, (fderiv ℝ (W a) a_1) (ev i k) ^ 2 / 2 + V a_1 * W a a_1 ^ 2) ≤ᵐ[volume] (fun x => …) + fun x => (44 + 53.6) * W a x ^ 2
  filter_upwards [A (nu 1.74),A (nu (-2.141))] with x u v
  --> x : Fin 29 → Space;  u : ∀ (i : Fin 29), x i ≠ nu 1.74;  v : ∀ (i : Fin 29), x i ≠ nu (-2.141)
  --> ⊢ … + V x * W a x ^ 2 ≤ ((fun x => ∑ i, ∑ k, (fderiv ℝ (W a) x) (ev i k) ^ 2 / 2) + fun x => (44 + 53.6) * W a x ^ 2) x
  refine add_le_add le_rfl ?_
  --> ⊢ V x * W a x ^ 2 ≤ (fun x => (44 + 53.6) * W a x ^ 2) x
  by_cases h:W a x=0
  --> h : W a x = 0
  · simp [h]
  --> h : ¬W a x = 0
  exact mul_le_mul_of_nonneg_right (vb H h u v) (sq_nonneg _))
 --> t : ∫ (x : Fin 29 → Space), ∑ i, ∑ k, (fderiv ℝ (W a) x) (ev i k) ^ 2 / 2 + V x * W a x ^ 2 ≤ ∫ (x : Fin 29 → Space), ((fun x => ∑ i, ∑ k, (fderiv ℝ (W a) x) (ev i k) ^ 2 / 2) + fun x => (44 + 53.6) * W a x ^ 2) x
 rw [integral_add' K.1 I,K.2,integral_const_mul,n] at t
 --> t : … ≤ (∑ i, ∑ k, ∫ (x : X), (fderiv ℝ (W a) x) (ev i k) ^ 2 / 2) + (44 + 53.6) * 1
 exact t.trans ((add_le_add (sum_le_sum fun i _=>sum_le_sum fun j _=>k i j) le_rfl).trans (by norm_num))
theorem main : Facts → Claim (-4169.4) ∧ ¬Claim (689.21) := by
 intro H
 --> H : Facts
 obtain ⟨f,s,e⟩:=up H
 --> f : (Fin 29 → Space) → ℝ;  s : SS.IsState f;  e : SS.energy f ≤ 44 + 645.2
 have l:∀y∈SS.energy '' {f|SS.IsState f},-4169.4≤y:=by rintro _ ⟨f,h,rfl⟩;/-> s : SS.IsState f✝;  e : SS.energy f✝ ≤ 44 + 645.2;  h : f ∈ {f | SS.IsState f}  ⊢ -4169.4 ≤ SS.energy f -/ exact low f h
 refine ⟨le_csInf ⟨_,f,s,rfl⟩ l,fun h=>?_⟩
 --> h : Claim 689.21  ⊢ False
 have:quantity≤SS.energy f:=csInf_le ⟨_,l⟩ ⟨f,s,rfl⟩
 unfold Claim at h;/-> h : 689.21 ≤ quantity -/ linarith
```
